# Energy of MgHe¹⁰⁺ with its nuclei 1.3 bohr apart: bounds proved in Lean

## Problem

I want rigorous lower and upper bounds on the ground-state energy of MgHe¹⁰⁺ with its nuclei 1.3 bohr apart, in hartree. It has 4 electrons, whose total spin is free. The Hamiltonian is the nonrelativistic Coulomb one, with fixed point nuclei, and the energy includes their repulsion. The Lean file below gives their positions in bohr.

## Result

The exact value is between -165.1425 and -149.88625. The bounds differ by 9.2% of the size of the lower one.

## The claim in Lean 4

```lean
import Mathlib

open MeasureTheory

abbrev Space := EuclideanSpace ℝ (Fin 3)

/-- `N` quantum particles: their masses, their potential energy, and a condition on their wave function. -/
structure Particles (N : ℕ) where
  mass : Fin N → ℝ
  potential : (Fin N → Space) → ℝ
  Allowed : ((Fin N → Space) → ℝ) → Prop

def Particles.IsState {N : ℕ} (S : Particles N) (ψ : (Fin N → Space) → ℝ) : Prop :=
  ContDiff ℝ (⊤ : ℕ∞) ψ ∧ HasCompactSupport ψ ∧ S.Allowed ψ ∧ ∫ x, ψ x ^ 2 = 1

noncomputable def kinetic {N : ℕ} (mass : Fin N → ℝ) (ψ : (Fin N → Space) → ℝ)
    (x : Fin N → Space) : ℝ :=
  ∑ i, ∑ k, fderiv ℝ ψ x (Pi.single i (EuclideanSpace.single k 1)) ^ 2 / (2 * mass i)

noncomputable def Particles.energy {N : ℕ} (S : Particles N) (ψ : (Fin N → Space) → ℝ) : ℝ :=
  ∫ x, (kinetic S.mass ψ x + S.potential x * ψ x ^ 2)

noncomputable def Particles.groundEnergy {N : ℕ} (S : Particles N) : ℝ :=
  sInf (S.energy '' {ψ | S.IsState ψ})

/-- The Pauli principle for electrons, of which the first `up` have spin up and the rest spin down. -/
def Pauli {N : ℕ} (up : ℕ) (ψ : (Fin N → Space) → ℝ) : Prop :=
  ∀ i j : Fin N, i ≠ j → (i.val < up ↔ j.val < up) → ∀ x, ψ (x ∘ Equiv.swap i j) = -ψ x

/-- The Coulomb energy of electrons at `x`, among nuclei given as (charge, position). -/
noncomputable def coulomb {N : ℕ} (nuclei : List (ℝ × Space)) (x : Fin N → Space) : ℝ :=
  ∑ i, ((∑ j ∈ Finset.Iio i, 1 / ‖x i - x j‖) - (nuclei.map fun n => n.1 / ‖x i - n.2‖).sum)

/-- The Coulomb repulsion of the nuclei, with each pair counted once. -/
noncomputable def nuclearRepulsion : List (ℝ × Space) → ℝ
  | [] => 0
  | n :: rest => (rest.map fun m => n.1 * m.1 / ‖n.2 - m.2‖).sum + nuclearRepulsion rest

/-- `N` electrons, `up` of them with spin up, among fixed nuclei. -/
noncomputable def molecule (N up : ℕ) (nuclei : List (ℝ × Space)) : Particles N where
  mass _ := 1
  potential x := coulomb nuclei x + nuclearRepulsion nuclei
  Allowed := Pauli up

/-- The same particles, with a further condition on their wave function. -/
def Particles.restrict {N : ℕ} (S : Particles N) (P : ((Fin N → Space) → ℝ) → Prop) : Particles N :=
  { S with Allowed := fun ψ => S.Allowed ψ ∧ P ψ }

/-- The same particles, with `V` added to their potential energy. -/
def Particles.perturb {N : ℕ} (S : Particles N) (V : (Fin N → Space) → ℝ) : Particles N :=
  { S with potential := fun x => S.potential x + V x }

/-- The energy levels, by the min-max principle. They are counted from 0, with multiplicity. -/
noncomputable def Particles.level {N : ℕ} (S : Particles N) (k : ℕ) : ℝ :=
  sInf {E | ∃ ψ : Fin (k + 1) → (Fin N → Space) → ℝ, ∀ c : Fin (k + 1) → ℝ, ∑ a, c a ^ 2 = 1 →
    S.IsState (∑ a, c a • ψ a) ∧ S.energy (∑ a, c a • ψ a) ≤ E}

noncomputable def mean {N : ℕ} (f ψ : (Fin N → Space) → ℝ) : ℝ :=
  ∫ x, f x * ψ x ^ 2

/-- The value of `A` in the ground state, or its least value if there are several: the lower limit of
`A ψ` as the energy of `ψ` tends to the lowest. -/
noncomputable def Particles.groundValue {N : ℕ} (S : Particles N) (A : ((Fin N → Space) → ℝ) → ℝ) : ℝ :=
  sSup {a | ∃ ε > 0, ∀ ψ, S.IsState ψ → S.energy ψ ≤ S.groundEnergy + ε → a ≤ A ψ}

noncomputable def nuclei : List (ℝ × Space) :=
  [(12, !₂[0, 0, -0.186]), (2, !₂[0, 0, 1.114])]

noncomputable def quantity : ℝ :=
  (molecule 4 2 nuclei).groundEnergy

def Claim (bound : ℝ) : Prop :=
  bound ≤ quantity
```

## Numerical facts

These assertions were checked in ball arithmetic. The proof assumes them, as the proposition `Facts` about exact real numbers, with their definitions in the namespace `Numerics`. A body of `...` stands for an array in the certificate.

```python
# Left out here: 87 repetitive lines, which define qm_gauss_derivative, qm_gauss_coefficient, qm_boys_down, qm_hermite_coulomb, qm_expansion, qm_product, qm_overlap, qm_slopes, qm_triple, qm_exp_moment, qm_exp_tail, qm_exp_between and more.

def EE(p: Real,q: Real,r: Real,n: Nat,a: Real,b: Real) -> Real:
    return p*qm_exp_two_centre(1,n,a,b,0.65)+q*qm_exp_two_centre(2,n,a,b,0.65)+r*qm_exp_two_centre(3,n,a,b,0.65)
def JJ(q: Real,r: Real,a: Real,n: Nat) -> Real:
    return 0.0021*sum(EE(1,q,r,0,a,0.0021*k) for k in range(n))+36*exp(-13)*(4*pi*qm_exp_moment(0,0.0021*n-10))
assert 216/pi*(4*JJ(-12,72,12,200000)-4*1.1172*EE(1,-12,72,0,12,0)+1.1172**2*EE(1,-12,72,1,12,0)) <= 1.1172**2-0.00001
assert 4*JJ(0,0,24,200000)+EE(2*(2*43.7656-47.3327),64,0,0,24,0)+EE(43.7656*(43.7656-47.3327),16*(2*43.7656-47.3327),256,1,24,0) < 0

def ea(i: Nat) -> Real: ...
def ez(i: Nat) -> Real: ...
def cc(i: Nat, p: Nat) -> Real: ...
def ce(p: Nat, k: Nat) -> Real:
    return ez(p) if k == 2 else 0
def ov(p: Nat, q: Nat, k: Nat) -> Real:
    return qm_overlap(ea(p),ce(p,k),0,ea(q),ce(q,k),0)
def sl(p: Nat, q: Nat, k: Nat) -> Real:
    return qm_slopes(ea(p),ce(p,k),0,ea(q),ce(q,k),0)
@table(31,31,3)
def pr(p: Nat, q: Nat, k: Nat) -> Real:
    return qm_product(ea(p),ce(p,k),0,ea(q),ce(q,k),0,0)
def pc(p: Nat, q: Nat, k: Nat) -> Real:
    return (ea(p)*ce(p,k)+ea(q)*ce(q,k))/(ea(p)+ea(q))
@table(31,31)
def SS(p: Nat, q: Nat) -> Real:
    return ov(p,q,0)*ov(p,q,1)*ov(p,q,2)
def hs(p: Nat, q: Nat, x: Real) -> Real:
    return pr(p,q,0)*(pr(p,q,1)*(pr(p,q,2)*x))
def nu(p: Nat, q: Nat, z: Real) -> Real:
    return 2*pi/(ea(p)+ea(q))*hs(p,q,qm_hermite_coulomb(ea(p)+ea(q),0,0,0,pc(p,q,0),pc(p,q,1),pc(p,q,2)-z))
def HH(p: Nat, q: Nat) -> Real:
    return (sl(p,q,0)*ov(p,q,1)*ov(p,q,2)+ov(p,q,0)*sl(p,q,1)*ov(p,q,2)+ov(p,q,0)*ov(p,q,1)*sl(p,q,2))/2-12*nu(p,q,-0.186)-2*nu(p,q,1.114)
def GG(p: Nat, q: Nat, r: Nat, s: Nat) -> Real:
    a = ea(p)+ea(q)
    b = ea(r)+ea(s)
    return 2*pi**2*sqrt(pi/(a+b))/(a*b)*hs(p,q,hs(r,s,qm_hermite_coulomb(a*b/(a+b),0,0,0,pc(p,q,0)-pc(r,s,0),pc(p,q,1)-pc(r,s,1),pc(p,q,2)-pc(r,s,2))))
def w0(i: Nat, j: Nat) -> Real:
    return sum(cc(j,p)*sum(SS(p,q)*cc(i,q) for q in range(31)) for p in range(31))
@table(2,2)
def WW(i: Nat, j: Nat) -> Real:
    return w0(i,j) if i == 0 else w0(i,j)-w0(0,j)*w0(0,i)/w0(0,0)
@table(2,31)
def UU(i: Nat, p: Nat) -> Real:
    return (cc(i,p)-sum(WW(k,i)/sqrt(WW(k,k))*UU(k,p) for k in range(i)))/sqrt(WW(i,i))
@table(31,31)
def PP(p: Nat, q: Nat) -> Real:
    return sum(UU(i,p)*UU(i,q) for i in range(2))
assert all(0<ea(p) for p in range(31))
assert all(0<WW(i,i) for i in range(2))
assert 240/13+sum(sum((PP(p,q)+PP(p,q))*HH(p,q) for q in range(31)) for p in range(31))+sum(((PP(p,q)+PP(p,q))*(PP(r,s)+PP(r,s))-PP(p,s)*PP(q,r)-PP(p,s)*PP(q,r))*GG(p,q,r,s) for p in range(31) for q in range(31) for r in range(31) for s in range(31))/2 < -149.88625
```

The certificate's arrays, by value or by size: ea: 31; ez: 31; cc: 2 × 31.

## Proof

Comments that start with `-->` or `/->` are Lean's own output: what is new in the first goal and its hypotheses before the next tactic, apart from very long entries. In them, … is a subterm that hasn't changed since that goal or hypothesis was last shown.

```lean
-- Left out here: 1383 repetitive declarations (Config, unit, unitOf, …, cB).
section
open QM Finset
theorem dAB:‖cA-cB‖=2*0.65:=by
 rw [EuclideanSpace.norm_eq,Real.sqrt_eq_iff_mul_self_eq_of_pos (by norm_num)]
 --> ⊢ 2 * 0.65 * (2 * 0.65) = ∑ i, ‖(cA - cB).ofLp i‖ ^ 2
 simp [cA,cB,Fin.sum_univ_three];/-> ⊢ 2 * 0.65 * (2 * 0.65) = (-0.186 - 1.114) ^ 2 -/ norm_num
theorem nsq (x:Space):‖x‖^2=x 0^2+x 1^2+x 2^2:=by simp [EuclideanSpace.norm_sq_eq,Fin.sum_univ_three]
noncomputable def orb (a b c k:ℝ) (j:Fin 3) (x:Space):ℝ:=(a+b*‖x-cA‖+c*(x j-cA j))*Real.exp (-k*‖x-cA‖)
theorem laporb (a b c k j x) (h:x≠cA):lap (orb a b c k j) x=(k^2-2*k/‖x-cA‖)*orb a b c k j x+(2*b/‖x-cA‖-2*k*b-2*k*c*(x j-cA j)/‖x-cA‖)*Real.exp (-k*‖x-cA‖):=by
 obtain ⟨r,hr⟩:∃r:Space→ℝ,∀x,‖x-cA‖=r x:=⟨_,fun _=>rfl⟩
 have d (y) (h:y≠cA):DifferentiableAt ℝ r y:=by
  rw [←show (fun x=>‖x-cA‖)=r from funext hr];/-> ⊢ DifferentiableAt ℝ (fun x => ‖x - cA‖) y -/ exact DifferentiableAt.norm ℝ (by fun_prop) (sub_ne_zero.2 h)
 have p (i y) (h:y≠cA):pd (unit i) r y=(y i-cA i)*(r y)⁻¹:=by simpa only [hr,div_eq_mul_inv] using pd_norm i h
 have n:r x≠0:=by simpa [←hr,sub_eq_zero]
 have dx:=d x h
 --> dx : DifferentiableAt ℝ r x
 have e (i):pd (unit i) (pd (unit i) (orb a b c k j)) x=pd (unit i) (fun y=>((b-k*(a+b*r y+c*(y j-cA j)))*((y i-cA i)*(r y)⁻¹)+c*(if j=i then 1 else 0))*Real.exp (-k*r y)) x:=by
  refine congrArg (fun L:Space→L[ℝ]ℝ=>L (unit i)) (Filter.EventuallyEq.fderiv_eq ?_)
  --> ⊢ pd (unit i) (orb a b c k j) =ᶠ[nhds x] fun y => …
  filter_upwards [eventually_ne_nhds h] with y g
  --> y : Space;  g : y ≠ cA  ⊢ pd (unit i) (orb a b c k j) y = …
  have:=d y g
  --> this : DifferentiableAt ℝ r y
  unfold orb;simp only [hr]
  --> ⊢ pd (unit i) (fun x => (a + b * r x + c * (x.ofLp j - cA.ofLp j)) * Real.exp (-k * r x)) y = …
  simp (disch:=fun_prop) only [pd_mul,pd_add,pd_sub,pd_const,pd_exp,pd_coord,p i y g]
  --> ⊢ (0 + (0 * r y + b * ((y.ofLp i - cA.ofLp i) * (r y)⁻¹)) + (0 * (y.ofLp j - cA.ofLp j) + c * ((if j = i then 1 else 0) - 0))) * Real.exp (-k * r y) + … * (Real.exp (-k * r y) * (0 * r y + -k * ((y.ofLp i - cA.ofLp i) * (r y)⁻¹))) = ((b - k * (a + b * r y + c * (y.ofLp j - cA.ofLp j))) * ((y.ofLp i - cA.ofLp i) * (r y)⁻¹) + c * if j = i then 1 else 0) * Real.exp (-k * r y)
  ring
 have iv (i):pd (unit i) (fun y=>(r y)⁻¹) x=_:=pd_comp (hasDerivAt_inv n) dx
 --> iv : ∀ (i : Fin 3), pd (unit i) (fun y => (r y)⁻¹) x = -(r x ^ 2)⁻¹ * pd (unit i) r x
 have s:=nsq (x-cA)
 --> s : ‖x - cA‖ ^ 2 = (x - cA).ofLp 0 ^ 2 + (x - cA).ofLp 1 ^ 2 + (x - cA).ofLp 2 ^ 2
 simp only [hr,PiLp.sub_apply] at s
 --> s : r x ^ 2 = (x.ofLp 0 - cA.ofLp 0) ^ 2 + (x.ofLp 1 - cA.ofLp 1) ^ 2 + (x.ofLp 2 - cA.ofLp 2) ^ 2
 have e2 (i):pd (unit i) (pd (unit i) (orb a b c k j)) x=Real.exp (-k*r x)*((x i-cA i)^2*((-k*b-(b-k*(a+b*r x+c*(x j-cA j)))*(k+1/r x))/r x^2)+(b-k*(a+b*r x+c*(x j-cA j)))/r x-(if j=i then 2*k*c*(x i-cA i)/r x else 0)):=by
  rw [e]
  --> ⊢ pd (unit i) (fun y => ((b - k * (a + b * r y + c * (y.ofLp j - cA.ofLp j))) * ((y.ofLp i - cA.ofLp i) * (r y)⁻¹) + c * if j = i then 1 else 0) * Real.exp (-k * r y)) x = …
  simp (disch:=fun_prop (disch:=assumption)) only [pd_mul,pd_add,pd_sub,pd_const,pd_exp,pd_coord,iv,p i x h]
  split_ifs <;> field_simp <;> ring
 simp only [lap,e2,←mul_sum,sum_sub_distrib,sum_add_distrib,←sum_mul,sum_ite_eq,mem_univ,if_true]
 --> ⊢ Real.exp (-k * r x) * ((∑ i, (x.ofLp i - cA.ofLp i) ^ 2) * ((-k * b - (b - k * (a + b * r x + c * (x.ofLp j - cA.ofLp j))) * (k + 1 / r x)) / r x ^ 2) + ∑ x_1, (b - k * (a + b * r x + c * (x.ofLp j - cA.ofLp j))) / r x - 2 * k * c * (x.ofLp j - cA.ofLp j) / r x) = …
 simp only [Fin.sum_univ_three,←s,orb,hr]
 --> ⊢ Real.exp (-k * r x) * (r x ^ 2 * … + (… + (b - k * (a + b * r x + c * (x.ofLp j - cA.ofLp j))) / r x + (b - k * (a + b * r x + c * (x.ofLp j - cA.ofLp j))) / r x) - …) = (k ^ 2 - 2 * k / r x) * ((a + b * r x + c * (x.ofLp j - cA.ofLp j)) * Real.exp (-k * r x)) + (2 * b / r x - 2 * k * b - 2 * k * c * (x.ofLp j - cA.ofLp j) / r x) * Real.exp (-k * r x)
 field_simp;/-> ⊢ -(k * r x * b) - (b - k * (a + r x * b + c * (x.ofLp j - cA.ofLp j))) * (k * r x + 1) + (b - k * (a + r x * b + c * (x.ofLp j - cA.ofLp j))) * (1 + 1 + 1) - k * c * (x.ofLp j - cA.ofLp j) * 2 = k * (a + r x * b + c * (x.ofLp j - cA.ofLp j)) * (k * r x - 2) + 2 * (b * (1 - k * r x) - k * c * (x.ofLp j - cA.ofLp j)) -/ ring
theorem sendorb (a b c k:ℝ) (j) (hk:0<k) (w:Space→ℝ) (hw:Weight₂ w) (h:k=6∧b= -6*a ∨ k=12∧b=0∧c=0):
 Sends Trial (form₁ fun x=> -12/‖x-cA‖+w x) (orb a b c k j) (fun x=>(w x-k^2/2)*orb a b c k j x):=by
 have t:Trial (orb a b c k j):=by unfold orb;/-> ⊢ Trial fun x => (a + b * ‖x - cA‖ + c * (x.ofLp j - cA.ofLp j)) * Real.exp (-k * ‖x - cA‖) -/ fun_prop (disch:=assumption)
 refine ⟨t,Decays₂.memLp (by fun_prop),fun f g=>green₁ [cA] (by fun_prop) t g (by fun_prop) ?_ ?_⟩
 --> f : Space → ℝ;  g : Trial f  ⊢ ∀ x ∉ [cA], ContDiffAt ℝ 2 (orb a b c k j) x
 · intro x hx
   --> x : Space;  hx : x ∉ [cA]
   have:ContDiffAt ℝ 2 (fun x:Space=>‖x-cA‖) x:=ContDiffAt.norm ℝ (by fun_prop) (by simpa [sub_eq_zero] using hx)
   exact ((contDiffAt_const.add (contDiffAt_const.mul this)).add (by fun_prop)).mul (contDiffAt_const.mul this).exp
 --> f : Space → ℝ;  g : Trial f
 --> ⊢ ∀ x ∉ [cA], -lap (orb a b c k j) x / 2 + (-12 / ‖x - cA‖ + w x) * orb a b c k j x = (w x - k ^ 2 / 2) * orb a b c k j x
 · intro x hx
   --> x : Space;  hx : x ∉ [cA]
   rw [laporb _ _ _ _ _ _ (by simpa using hx)];unfold orb
   have:‖x-cA‖≠0:=by simpa [sub_eq_zero] using hx
   rcases h with ⟨rfl,rfl⟩|⟨rfl,rfl,rfl⟩ <;> field_simp <;> ring
noncomputable abbrev V0 (x:Space):ℝ:= -12/‖x-cA‖+ -2/‖x-cB‖
theorem wV:Weight V0:=by unfold V0;/-> ⊢ Weight fun x => -12 / ‖x - cA‖ + -2 / ‖x - cB‖ -/ fun_prop
theorem trs {f:Space→ℝ} (h:Trial f):Trial fun x=>f (x-cA):=by fun_prop
theorem few5:FewBelow Trial (form₁ V0) (-18) 5:=by
 refine fewBelow_trial wV ((isL2Form_form₁ wV).test.fewBelow (hydrogenShells 2) (fun q x=>hydrogenState 18 q (x-cA)) (fun q h=>(trs (trial_hydrogenState (by norm_num) h)).memLp) (by rw [card_eq_sum_ones];decide +kernel) fun f t h=>?_)
 --> f : Space → ℝ;  t : Test f
 --> h : ∀ a ∈ hydrogenShells 2, ∫ (x : Space), hydrogenState 18 a (x - cA) * f x = 0
 --> ⊢ -18 * ∫ (x : Space), f x ^ 2 ≤ form₁ V0 f f
 have a:=hydrogen_shells (Z:=18) (by norm_num) cA 2 t
 --> a : (bohrLevel 18 2 * ∫ (x : Space), f x ^ 2) - ∑ q ∈ hydrogenShells 2, (bohrLevel 18 2 - bohrLevel 18 (q.2.2 + q.1)) * (∫ (x : Space), hydrogenState 18 q (x - cA) * f x) ^ 2 ≤ form₁ (fun x => -18 / ‖x - cA‖) f f
 have b:=hydrogen_shells (Z:=6) (by norm_num) cB 0 t
 --> b : (bohrLevel 6 0 * ∫ (x : Space), f x ^ 2) - ∑ q ∈ hydrogenShells 0, (bohrLevel 6 0 - bohrLevel 6 (q.2.2 + q.1)) * (∫ (x : Space), hydrogenState 6 q (x - cB) * f x) ^ 2 ≤ form₁ (fun x => -6 / ‖x - cB‖) f f
 rw [sum_eq_zero (fun q g=>by rw [h q g];simp)] at a
 --> a : (bohrLevel 18 2 * ∫ (x : Space), f x ^ 2) - 0 ≤ form₁ (fun x => -18 / ‖x - cA‖) f f
 rw [sum_hydrogenShells,sum_range_zero] at b
 --> b : (bohrLevel 6 0 * ∫ (x : Space), f x ^ 2) - 0 ≤ form₁ (fun x => -6 / ‖x - cB‖) f f
 rw [form₁_self (by fun_prop) t.trial] at a b
 --> a : … ≤ (∫ (x : Space), gradSq f x) / 2 + ∫ (x : Space), -18 / ‖x - cA‖ * f x ^ 2
 --> b : … ≤ (∫ (x : Space), gradSq f x) / 2 + ∫ (x : Space), -6 / ‖x - cB‖ * f x ^ 2
 have e:∫x,V0 x*f x^2=2/3*(∫x,-18/‖x-cA‖*f x^2)+1/3*∫x,-6/‖x-cB‖*f x^2:=by
  rw [←integral_const_mul,←integral_const_mul,←integral_add (by fun_prop) (by fun_prop)]
  --> ⊢ ∫ (x : Space), V0 x * f x ^ 2 = ∫ (a : Space), 2 / 3 * (-18 / ‖a - cA‖ * f a ^ 2) + 1 / 3 * (-6 / ‖a - cB‖ * f a ^ 2)
  congr 1;ext x;unfold V0;/-> x : Space  ⊢ (-12 / ‖x - cA‖ + -2 / ‖x - cB‖) * f x ^ 2 = 2 / 3 * (-18 / ‖x - cA‖ * f x ^ 2) + 1 / 3 * (-6 / ‖x - cB‖ * f x ^ 2) -/ ring
 rw [form₁_self wV t.trial,e]
 --> ⊢ -18 * ∫ (x : Space), f x ^ 2 ≤ (∫ (x : Space), gradSq f x) / 2 + ((2 / 3 * ∫ (x : Space), -18 / ‖x - cA‖ * f x ^ 2) + 1 / 3 * ∫ (x : Space), -6 / ‖x - cB‖ * f x ^ 2)
 norm_num [bohrLevel] at a b
 --> a : -(18 * ∫ (x : Space), f x ^ 2) ≤ (∫ (x : Space), gradSq f x) / 2 + ∫ (x : Space), -18 / ‖x - cA‖ * f x ^ 2
 --> b : -(18 * ∫ (x : Space), f x ^ 2) ≤ (∫ (x : Space), gradSq f x) / 2 + ∫ (x : Space), -6 / ‖x - cB‖ * f x ^ 2
 linarith
def qn (i:ℕ):ℕ×ℤ×ℕ:=if i=0 then (0,0,1) else if i=1 then (1,1,0) else if i=2 then (1,-1,0) else (1,0,0)
noncomputable def nn:ℝ:=√(216/Real.pi)
noncomputable def uu (i:ℕ):=orb (if i=0 then nn else 0) (-6*if i=0 then nn else 0) (if i=0 then 0 else 6*nn) 6 (if i=1 then 0 else if i=2 then 1 else 2)
theorem nn2:nn^2=216/Real.pi:=Real.sq_sqrt (by positivity)
theorem uue (i) (h:i<4) (x):uu i x=hydrogenState 12 (qn i) (x-cA):=by
 have a:nn=√12*12/(√2*√4*√Real.pi):=by
  rw [←sq_eq_sq₀ (by unfold nn;positivity) (by positivity),nn2]
  --> ⊢ 216 / Real.pi = (√12 * 12 / (√2 * √4 * √Real.pi)) ^ 2
  simp (disch:=positivity) only [mul_pow,div_pow,Real.sq_sqrt];/-> ⊢ 216 / Real.pi = 12 * 12 ^ 2 / (2 * 4 * Real.pi) -/ ring
 have b:nn=√12*12*√3/(√6*√4*√Real.pi):=by
  rw [←sq_eq_sq₀ (by unfold nn;positivity) (by positivity),nn2]
  --> ⊢ 216 / Real.pi = (√12 * 12 * √3 / (√6 * √4 * √Real.pi)) ^ 2
  simp (disch:=positivity) only [mul_pow,div_pow,Real.sq_sqrt];/-> ⊢ 216 / Real.pi = 12 * 12 ^ 2 * 3 / (6 * 4 * Real.pi) -/ ring
 have c:2*Real.pi*2=4*Real.pi:=by ring
 interval_cases i <;> norm_num [qn,hydrogenState] <;> rw [sturmian_eq (by simp)] <;>
  norm_num [uu,orb,laguerre,solidHarmonic,legendreFactor,sum_range_succ,Nat.factorial,c]
 --> h : 0 < 4
 --> ⊢ (nn + -(6 * nn * ‖x - cA‖)) * Real.exp (-(6 * ‖x - cA‖)) = √12 / 2 * (12 * (√2)⁻¹ * (2 + -(12 * ‖x - cA‖)) * ((√Real.pi)⁻¹ * (1 / 2)) * Real.exp (-(6 * ‖x - cA‖)))
 · rw [a];norm_num;/-> ⊢ (√12 * 12 / (√2 * 2 * √Real.pi) + -(6 * (√12 * 12 / (√2 * 2 * √Real.pi)) * ‖x - cA‖)) * Real.exp (-(6 * ‖x - cA‖)) = … -/ ring
 --> h : 1 < 4
 --> ⊢ 6 * nn * (x.ofLp (if 1 = 1 then 0 else if 1 = 2 then 1 else 2) - cA.ofLp (if 1 = 1 then 0 else if 1 = 2 then 1 else 2)) * Real.exp (-(6 * ‖x - cA‖)) = √12 / 2 * (144 * (√6)⁻¹ * (√3 / (2 * √Real.pi) * (x.ofLp 0 - cA.ofLp 0)) * Real.exp (-(6 * ‖x - cA‖)))
 all_goals
  try rw [if_neg (by decide)]
  try rw [if_neg (by decide)]
  try rw [if_pos (by decide)]
  rw [b];norm_num;ring
theorem uuo (i j) (h:i<4) (g:j<4):∫x,uu i x*uu j x=if i=j then 1 else 0:=by
 have m:∀i<4,qn i∈hydrogenShells 2:=by intro i h;/-> h✝ : i✝ < 4 -/ interval_cases i <;> simp [qn,hydrogenShells]
 simp only [uue i h,uue j g]
 --> ⊢ ∫ (x : Space), hydrogenState 12 (qn i) (x - cA) * hydrogenState 12 (qn j) (x - cA) = if i = j then 1 else 0
 rw [integral_sub_right_eq_self (fun x=>hydrogenState 12 (qn i) x*hydrogenState 12 (qn j) x),hydrogenState_orthonormal (by norm_num) (m i h) (m j g)]
 --> ⊢ (if qn i = qn j then 1 else 0) = if i = j then 1 else 0
 interval_cases i <;> interval_cases j <;> simp [qn]
theorem uus (x):∑i∈range 4,uu i x^2=216/Real.pi*((1-12*‖x-cA‖+72*‖x-cA‖^2)*Real.exp (-6*‖x-cA‖)^2):=by
 have s:=nsq (x-cA)
 --> s : ‖x - cA‖ ^ 2 = (x - cA).ofLp 0 ^ 2 + (x - cA).ofLp 1 ^ 2 + (x - cA).ofLp 2 ^ 2
 rw [←nn2]
 --> ⊢ ∑ i ∈ range 4, uu i x ^ 2 = nn ^ 2 * ((1 - 12 * ‖x - cA‖ + 72 * ‖x - cA‖ ^ 2) * Real.exp (-6 * ‖x - cA‖) ^ 2)
 simp [sum_range_succ,uu,orb] at s ⊢
 --> s : ‖x - cA‖ ^ 2 = (x.ofLp 0 - cA.ofLp 0) ^ 2 + (x.ofLp 1 - cA.ofLp 1) ^ 2 + (x.ofLp 2 - cA.ofLp 2) ^ 2
 --> ⊢ ((nn + -(6 * nn * ‖x - cA‖)) * Real.exp (-(6 * ‖x - cA‖))) ^ 2 + (6 * nn * (x.ofLp 0 - cA.ofLp 0) * Real.exp (-(6 * ‖x - cA‖))) ^ 2 + (6 * nn * (x.ofLp 1 - cA.ofLp 1) * Real.exp (-(6 * ‖x - cA‖))) ^ 2 + (6 * nn * (x.ofLp 2 - cA.ofLp 2) * Real.exp (-(6 * ‖x - cA‖))) ^ 2 = nn ^ 2 * (… * Real.exp (-(6 * ‖x - cA‖)) ^ 2)
 linear_combination -36*nn^2*Real.exp (-(6*‖x-cA‖))^2*s
end

-- Module Lo
def Lo.Facts : Prop :=
  ((((216 : ℝ) / Real.pi) * ((((4 : ℝ) * (Numerics.«JJ» (-(12 : ℝ)) (72 : ℝ) (12 : ℝ) (200000 : ℕ))) - (((4 : ℝ) * (1.1172 : ℝ)) * (Numerics.«EE» (1 : ℝ) (-(12 : ℝ)) (72 : ℝ) (0 : ℕ) (12 : ℝ) (0 : ℝ)))) + (((1.1172 : ℝ) ^ (2 : ℕ)) * (Numerics.«EE» (1 : ℝ) (-(12 : ℝ)) (72 : ℝ) (1 : ℕ) (12 : ℝ) (0 : ℝ))))) ≤ (((1.1172 : ℝ) ^ (2 : ℕ)) - (0.00001 : ℝ))) ∧
  (((((4 : ℝ) * (Numerics.«JJ» (0 : ℝ) (0 : ℝ) (24 : ℝ) (200000 : ℕ))) + (Numerics.«EE» ((2 : ℝ) * (((2 : ℝ) * (43.7656 : ℝ)) - (47.3327 : ℝ))) (64 : ℝ) (0 : ℝ) (0 : ℕ) (24 : ℝ) (0 : ℝ))) + (Numerics.«EE» ((43.7656 : ℝ) * ((43.7656 : ℝ) - (47.3327 : ℝ))) ((16 : ℝ) * (((2 : ℝ) * (43.7656 : ℝ)) - (47.3327 : ℝ))) (256 : ℝ) (1 : ℕ) (24 : ℝ) (0 : ℝ))) < (0 : ℝ)) ∧
  True
section
open QM Finset Numerics
noncomputable def rho (p q r a:ℝ) (x:Space):ℝ:=(p+q*‖x-cA‖+r*‖x-cA‖^2)*Real.exp (-a*‖x-cA‖)
def Ub (f:Space→ℝ) (v:ℝ):Prop:=Integrable f∧∫x,f x≤v
theorem evae {f g:Space→ℝ} {v} (h:Evaluates .univ f v) (e:∀x,0<‖x-cA‖→0<‖x-cB‖→f x=g x):Evaluates .univ g v:=by
 have k:f=ᵐ[volume]g:=by
  filter_upwards [volume.ae_ne cA,volume.ae_ne cB] with x a b
  --> x : Space;  a : x ≠ cA;  b : x ≠ cB  ⊢ f x = g x
  exact e x (by simpa [sub_eq_zero]) (by simpa [sub_eq_zero])
 exact ⟨(h.integrable.congr k).integrableOn,by rw [setIntegral_univ,←integral_congr_ae k,h.integral]⟩
theorem evE (p q r:ℝ) (n:ℕ) (a b:ℝ) (h:0<a+b):Evaluates .univ (fun x=>rho p q r a x*(‖x-cB‖^n*Real.exp (-b*‖x-cB‖)/‖x-cB‖)) (EE p q r n a b):=by
 have t (m):=Evaluates.twoCentre (by norm_num) dAB m n h
 --> t : ∀ (m : ℕ), Evaluates Set.univ (fun x => ‖x - cA‖ ^ m * ‖x - cB‖ ^ n * Real.exp (-a * ‖x - cA‖ - b * ‖x - cB‖) / (‖x - cA‖ * ‖x - cB‖)) (qm_exp_two_centre m n a b 0.65)
 refine evae ((((t 1).const_mul p).add ((t 2).const_mul q)).add ((t 3).const_mul r)) fun x _ _=>?_
 --> x : Space;  x✝¹ : 0 < ‖x - cA‖;  x✝ : 0 < ‖x - cB‖
 --> ⊢ p * (‖x - cA‖ ^ 1 * ‖x - cB‖ ^ n * Real.exp (-a * ‖x - cA‖ - b * ‖x - cB‖) / (‖x - cA‖ * ‖x - cB‖)) + q * (‖x - cA‖ ^ 2 * ‖x - cB‖ ^ n * Real.exp (-a * ‖x - cA‖ - b * ‖x - cB‖) / (‖x - cA‖ * ‖x - cB‖)) + r * (‖x - cA‖ ^ 3 * ‖x - cB‖ ^ n * Real.exp (-a * ‖x - cA‖ - b * ‖x - cB‖) / (‖x - cA‖ * ‖x - cB‖)) = …
 simp only [rho,Real.exp_sub,neg_mul,Real.exp_neg];field_simp
theorem tele (s:ℝ) (n:ℕ):1≤0.0021*s*∑k∈range n,Real.exp (-(0.0021*k)*s)+Real.exp (-(0.0021*n)*s):=by
 induction n with
 --> ⊢ 1 ≤ 21e-4 * s * ∑ k ∈ range 0, Real.exp (-(21e-4 * ↑k) * s) + Real.exp (-(21e-4 * ↑0) * s)
 | zero=>simp
 | succ n h=>
  --> h : 1 ≤ 21e-4 * s * ∑ k ∈ range n, Real.exp (-(21e-4 * ↑k) * s) + Real.exp (-(21e-4 * ↑n) * s)
  --> ⊢ 1 ≤ 21e-4 * s * ∑ k ∈ range (n + 1), Real.exp (-(21e-4 * ↑k) * s) + Real.exp (-(21e-4 * ↑(n + 1)) * s)
  rw [sum_range_succ,show -(0.0021*((n+1:ℕ):ℝ))*s= -(0.0021*n)*s+ -0.0021*s by push_cast;ring,Real.exp_add]
  --> ⊢ 1 ≤ 21e-4 * s * (∑ x ∈ range n, Real.exp (-(21e-4 * ↑x) * s) + Real.exp (-(21e-4 * ↑n) * s)) + Real.exp (-(21e-4 * ↑n) * s) * Real.exp (-21e-4 * s)
  nlinarith [mul_le_mul_of_nonneg_left (Real.add_one_le_exp (-0.0021*s)) (Real.exp_pos (-(0.0021*n)*s)).le]
theorem evJ (q r a:ℝ) (n:ℕ) (hn:(0:ℝ)<0.0021*n-10) (ha:12≤a) (hq:q≤0) (hr:r≤72) (hp:∀x,0≤rho 1 q r a x):∃g:Space→ℝ,Evaluates .univ g (JJ q r a n)∧∀x,rho 1 q r a x/‖x-cB‖^2≤g x:=by
 refine ⟨_,((Evaluates.sum fun (k:ℕ) (_:k∈range n)=>evE 1 q r 0 a (0.0021*k) (by positivity)).const_mul 0.0021).add ((Evaluates.oneCentre cB 0 hn).const_mul (36*Real.exp (-13))),fun x=>?_⟩
 --> x : Space
 --> ⊢ rho 1 q r a x / ‖x - cB‖ ^ 2 ≤ 21e-4 * ∑ i ∈ range n, rho 1 q r a x * (‖x - cB‖ ^ 0 * Real.exp (-(21e-4 * ↑i) * ‖x - cB‖) / ‖x - cB‖) + 36 * Real.exp (-13) * (‖x - cB‖ ^ 0 * Real.exp (-(21e-4 * ↑n - 10) * ‖x - cB‖) / ‖x - cB‖ ^ 2)
 have t:=norm_sub_le_norm_sub_add_norm_sub cA x cB
 --> t : ‖cA - cB‖ ≤ ‖cA - x‖ + ‖x - cB‖
 rw [dAB,norm_sub_rev cA] at t
 --> t : 2 * 0.65 ≤ ‖x - cA‖ + ‖x - cB‖
 have z:=norm_nonneg (x-cA)
 --> z : 0 ≤ ‖x - cA‖
 have b:rho 1 q r a x*Real.exp (-(0.0021*n)*‖x-cB‖)≤36*(Real.exp (-13)*Real.exp (-(0.0021*n-10)*‖x-cB‖)):=by
  have e:=Real.quadratic_le_exp_of_nonneg (x:=2*‖x-cA‖) (by positivity)
  --> e : 1 + 2 * ‖x - cA‖ + (2 * ‖x - cA‖) ^ 2 / 2 ≤ Real.exp (2 * ‖x - cA‖)
  have:1+q*‖x-cA‖+r*‖x-cA‖^2≤36*Real.exp (2*‖x-cA‖):=by nlinarith [sq_nonneg ‖x-cA‖]
  unfold rho;grw [this]
  --> ⊢ 36 * Real.exp (2 * ‖x - cA‖) * Real.exp (-a * ‖x - cA‖) * Real.exp (-(21e-4 * ↑n) * ‖x - cB‖) ≤ …
  simp only [mul_assoc,←Real.exp_add];gcongr 2;/-> ⊢ 2 * ‖x - cA‖ + -a * ‖x - cA‖ + -(21e-4 * ↑n) * ‖x - cB‖ ≤ -13 + -(21e-4 * ↑n - 10) * ‖x - cB‖ -/ nlinarith
 simp only [pow_zero,one_mul,←mul_sum,←sum_div]
 --> ⊢ rho 1 q r a x / ‖x - cB‖ ^ 2 ≤ 21e-4 * (rho 1 q r a x * ((∑ i ∈ range n, Real.exp (-(21e-4 * ↑i) * ‖x - cB‖)) / ‖x - cB‖)) + 36 * Real.exp (-13) * (… / ‖x - cB‖ ^ 2)
 by_cases s:‖x-cB‖=0
 --> s : ‖x - cB‖ = 0
 · simp [s]
 --> s : ¬‖x - cB‖ = 0
 have c:=mul_le_mul_of_nonneg_left (tele ‖x-cB‖ n) (hp x)
 --> c : rho 1 q r a x * 1 ≤ rho 1 q r a x * (21e-4 * ‖x - cB‖ * ∑ k ∈ range n, Real.exp (-(21e-4 * ↑k) * ‖x - cB‖) + Real.exp (-(21e-4 * ↑n) * ‖x - cB‖))
 rw [mul_one,mul_add] at c
 --> c : rho 1 q r a x ≤ rho 1 q r a x * (21e-4 * ‖x - cB‖ * …) + rho 1 q r a x * Real.exp (-(21e-4 * ↑n) * ‖x - cB‖)
 refine (div_le_div_of_nonneg_right (c.trans (add_le_add le_rfl b)) (sq_nonneg _)).trans_eq ?_
 --> ⊢ (rho 1 q r a x * (21e-4 * ‖x - cB‖ * ∑ k ∈ range n, Real.exp (-(21e-4 * ↑k) * ‖x - cB‖)) + 36 * (Real.exp (-13) * …)) / ‖x - cB‖ ^ 2 = 21e-4 * (rho 1 q r a x * ((∑ i ∈ range n, Real.exp (-(21e-4 * ↑i) * ‖x - cB‖)) / ‖x - cB‖)) + 36 * Real.exp (-13) * (Real.exp (-(21e-4 * ↑n - 10) * ‖x - cB‖) / ‖x - cB‖ ^ 2)
 generalize (∑k∈range n,Real.exp (-(0.0021*k)*‖x-cB‖))=S
 --> S : ℝ
 --> ⊢ (rho 1 q r a x * (21e-4 * ‖x - cB‖ * S) + …) / ‖x - cB‖ ^ 2 = 21e-4 * (rho 1 q r a x * (S / ‖x - cB‖)) + …
 field_simp
theorem evle {f g:Space→ℝ} {v} (h:Evaluates .univ g v) (i:Integrable f) (l:∀x,f x≤g x):∫x,f x≤v:=(integral_mono i h.integrable l).trans_eq h.integral
theorem few1 (h:Lo.Facts):FewBelow Trial (form₁ V0) (-18-2*1.1172) 1:=by
 have s (i):Sends Trial (form₁ V0) (uu i) (fun x=>(-2/‖x-cB‖-6^2/2)*uu i x):=sendorb _ _ _ 6 _ (by norm_num) (fun x=> -2/‖x-cB‖) (by fun_prop) (.inl ⟨rfl,rfl⟩)
 have t (i):Trial (uu i):=(s i).mem
 obtain ⟨w,hw⟩:∃w:ℕ→Space→ℝ,w=fun i x=>(2/‖x-cB‖-1.1172)*uu i x:=⟨_,rfl⟩
 have m (i):MemLp (w i) 2:=by have:=t i;rw [hw];/-> this : Trial (uu i)  ⊢ MemLp ((fun i x => (2 / ‖x - cB‖ - 1.1172) * uu i x) i) 2 volume -/ exact Decays₂.memLp (by fun_prop)
 have I (i j):Integrable fun x=>w i x*w j x:=(m i).integrable_mul (m j)
 have tr:∑i∈range 4,∫x,w i x^2≤1.1172^2-0.00001:=by
  obtain ⟨g,e,l⟩:=evJ (-12) 72 12 200000 (by norm_num) le_rfl (by norm_num) le_rfl fun x=>mul_nonneg (by nlinarith [sq_nonneg (1-12*‖x-cA‖)]) (Real.exp_pos _).le
  --> g : Space → ℝ;  e : Evaluates Set.univ g (JJ (-12) 72 12 200000)
  --> l : ∀ (x : Space), rho 1 (-12) 72 12 x / ‖x - cB‖ ^ 2 ≤ g x
  have E (n):=evE 1 (-12) 72 n 12 0 (by norm_num)
  --> E : ∀ (n : ℕ), Evaluates Set.univ (fun x => rho 1 (-12) 72 12 x * (‖x - cB‖ ^ n * Real.exp (-0 * ‖x - cB‖) / ‖x - cB‖)) (EE 1 (-12) 72 n 12 0)
  rw [←integral_finsetSum _ fun i _=>(m i).integrable_sq]
  --> ⊢ ∫ (a : Space), ∑ i ∈ range 4, w i a ^ 2 ≤ 1.1172 ^ 2 - 1e-5
  refine le_trans (evle (g:=fun x=>216/Real.pi*(4*g x+(1.1172^2-4*1.1172/‖x-cB‖)*rho 1 (-12) 72 12 x)) (evae ((((e.const_mul 4).sub ((E 0).const_mul (4*1.1172))).add ((E 1).const_mul (1.1172^2))).const_mul (216/Real.pi)) fun x _ _=>?_) (integrable_finset_sum _ fun i _=>(m i).integrable_sq) fun x=>?_) h.1
  --> x : Space;  x✝¹ : 0 < ‖x - cA‖;  x✝ : 0 < ‖x - cB‖
  --> ⊢ 216 / Real.pi * (4 * g x - 4 * 1.1172 * (rho 1 (-12) 72 12 x * (‖x - cB‖ ^ 0 * Real.exp (-0 * ‖x - cB‖) / ‖x - cB‖)) + 1.1172 ^ 2 * (rho 1 (-12) 72 12 x * (‖x - cB‖ ^ 1 * Real.exp (-0 * ‖x - cB‖) / ‖x - cB‖))) = 216 / Real.pi * (4 * g x + (1.1172 ^ 2 - 4 * 1.1172 / ‖x - cB‖) * rho 1 (-12) 72 12 x)
  · simp only [neg_zero,zero_mul,Real.exp_zero];field_simp;/-> ⊢ 4 * (g x * ‖x - cB‖ - 1.1172 * rho 1 (-12) 72 12 x) + 1.1172 ^ 2 * rho 1 (-12) 72 12 x * ‖x - cB‖ = 4 * g x * ‖x - cB‖ + 1.1172 * rho 1 (-12) 72 12 x * (1.1172 * ‖x - cB‖ - 4) -/ ring
  --> x : Space
  --> ⊢ ∑ i ∈ range 4, w i x ^ 2 ≤ 216 / Real.pi * (4 * g x + (1.1172 ^ 2 - 4 * 1.1172 / ‖x - cB‖) * rho 1 (-12) 72 12 x)
  · grw [←l x];simp only [hw,mul_pow,←mul_sum,uus,rho]
    --> ⊢ (2 / ‖x - cB‖ - 1.1172) ^ 2 * (216 / Real.pi * ((1 - 12 * ‖x - cA‖ + 72 * ‖x - cA‖ ^ 2) * Real.exp (-6 * ‖x - cA‖) ^ 2)) ≤ 216 / Real.pi * (4 * ((1 + -12 * ‖x - cA‖ + 72 * ‖x - cA‖ ^ 2) * Real.exp (-12 * ‖x - cA‖) / ‖x - cB‖ ^ 2) + … * ((1 + -12 * ‖x - cA‖ + 72 * ‖x - cA‖ ^ 2) * Real.exp (-12 * ‖x - cA‖)))
    rw [show Real.exp (-6*‖x-cA‖)^2=Real.exp (-12*‖x-cA‖) by rw [sq,←Real.exp_add];congr 1;/-> ⊢ -6 * ‖x - cA‖ + -6 * ‖x - cA‖ = -12 * ‖x - cA‖ -/ ring]
    --> ⊢ (2 / ‖x - cB‖ - 1.1172) ^ 2 * (216 / Real.pi * (… * Real.exp (-12 * ‖x - cA‖))) ≤ …
    apply le_of_eq;/-> ⊢ (2 / ‖x - cB‖ - 1.1172) ^ 2 * (216 / Real.pi * ((1 - 12 * ‖x - cA‖ + 72 * ‖x - cA‖ ^ 2) * Real.exp (-12 * ‖x - cA‖))) = 216 / Real.pi * (4 * ((1 + -12 * ‖x - cA‖ + 72 * ‖x - cA‖ ^ 2) * Real.exp (-12 * ‖x - cA‖) / ‖x - cB‖ ^ 2) + (1.1172 ^ 2 - 4 * 1.1172 / ‖x - cB‖) * ((1 + -12 * ‖x - cA‖ + 72 * ‖x - cA‖ ^ 2) * Real.exp (-12 * ‖x - cA‖))) -/ ring
 refine (isL2Form_form₁ wV).lehmann (k:=1) (n:=4) few5 (fun i _=>s i) (by norm_num) (ε:=0.00001) (by norm_num) (psd_congr (A:=fun i j=>(if i=j then 1.1172^2-0.00001 else 0)-∫x,w i x*w j x) (fun c=>?_) fun i a j b=>?_)
 --> c : ℕ → ℝ
 · have k:∫x,(∑i∈range 4,c i*w i x)*(∑i∈range 4,c i*w i x)≤∫x,(∑i∈range 4,c i^2)*∑i∈range 4,w i x^2:=
    integral_mono_of_nonneg (.of_forall fun x=>mul_self_nonneg _) ((integrable_finset_sum _ fun i _=>(m i).integrable_sq).const_mul _) (.of_forall fun x=>by simpa only [sq] using sum_mul_sq_le_sq_mul_sq (range 4) c (w · x))
   rw [integral_sum_mul_sum _ _ _ _ fun i _ j _=>I i j,integral_const_mul,integral_finsetSum _ fun i _=>(m i).integrable_sq] at k
   --> k : ∑ i ∈ range 4, ∑ j ∈ range 4, (c i * ∫ (x : Space), w i x * w j x) * c j ≤ (∑ i ∈ range 4, c i ^ 2) * ∑ i ∈ range 4, ∫ (a : Space), w i a ^ 2
   have k:=k.trans (mul_le_mul_of_nonneg_left tr (by positivity))
   --> k : … ≤ (∑ i ∈ range 4, c i ^ 2) * (1.1172 ^ 2 - 1e-5)
   simp [sum_range_succ] at k ⊢
   linarith
 --> i : ℕ;  a : i < 4;  j : ℕ;  b : j < 4
 --> ⊢ (if i = j then 1.1172 ^ 2 - 1e-5 else 0) - ∫ (x : Space), w i x * w j x = (((-18 - 2 * 1.1172 + -18) * form₁ V0 (uu i) (uu j) - (-18 - 2 * 1.1172) * -18 * ∫ (x : Space), uu i x * uu j x) - ∫ (x : Space), (-2 / ‖x - cB‖ - 6 ^ 2 / 2) * uu i x * ((-2 / ‖x - cB‖ - 6 ^ 2 / 2) * uu j x)) - if i = j then 1e-5 else 0
 · have ti:=t i;have tj:=t j
   --> ti : Trial (uu i);  tj : Trial (uu j)
   have J:Integrable fun x=>(-2/‖x-cB‖-6^2/2)*uu i x*uu j x:=(s i).memLp.integrable_mul tj.memLp
   have K:Integrable fun x=>uu i x*uu j x:=by fun_prop
   have e (x):(-2/‖x-cB‖-6^2/2)*uu i x*((-2/‖x-cB‖-6^2/2)*uu j x)=w i x*w j x-2*(18+1.1172)*((-2/‖x-cB‖-6^2/2)*uu i x*uu j x)-(18+1.1172)^2*(uu i x*uu j x):=by rw [hw];/-> ⊢ … = (fun i x => (2 / ‖x - cB‖ - 1.1172) * uu i x) i x * (fun i x => (2 / ‖x - cB‖ - 1.1172) * uu i x) j x - … - … -/ ring
   simp only [e]
   --> ⊢ … = (… - ∫ (x : Space), w i x * w j x - 2 * (18 + 1.1172) * (… * uu j x) - (18 + 1.1172) ^ 2 * (uu i x * uu j x)) - if i = j then 1e-5 else 0
   rw [integral_sub (by exact (I i j).sub (J.const_mul _)) (K.const_mul _),integral_sub (I i j) (J.const_mul _),integral_const_mul,integral_const_mul,(s i).eq _ tj,uuo i j a b]
   --> ⊢ … = (((-18 - 2 * 1.1172 + -18) * ∫ (x : Space), … * uu j x) - (-18 - 2 * 1.1172) * -18 * if i = j then 1 else 0) - (((∫ (a : Space), w i a * w j a) - 2 * (18 + 1.1172) * ∫ (a : Space), (-2 / ‖a - cB‖ - 6 ^ 2 / 2) * uu i a * uu j a) - (18 + 1.1172) ^ 2 * if i = j then 1 else 0) - if i = j then 1e-5 else 0
   split_ifs <;> ring
noncomputable def vv (x:Space):ℝ:=max (8-16*‖x-cA‖) 0
@[fun_prop] theorem tv:Tempered vv:=by unfold vv;/-> ⊢ Tempered fun x => max (8 - 16 * ‖x - cA‖) 0 -/ fun_prop
noncomputable abbrev V1 (x:Space):ℝ:= -12/‖x-cA‖+(-2/‖x-cB‖+vv x)
theorem wV1:Weight V1:=by unfold V1;/-> ⊢ Weight fun x => -12 / ‖x - cA‖ + (-2 / ‖x - cB‖ + vv x) -/ fun_prop
theorem rank1 (h:Lo.Facts):∃(g:Space→ℝ) (d:ℝ),MemLp g 2∧0<d∧(∫x,g x^2)≤47.3327*d∧∀f,Trial f→(-18-2*1.1172)*∫x,f x^2≤form₁ V1 f f+(∫x,g x*f x)^2/d:=by
 have few:FewBelow Trial (form₁ V1) (-18-2*1.1172) 1:=(few1 h).mono fun f t=>⟨t,fun k=>by
  --> f : Space → ℝ;  t : Trial f;  k : 0 ≤ form₁ V0 f f - (-18 - 2 * 1.1172) * ∫ (x : Space), f x ^ 2
  --> ⊢ 0 ≤ form₁ V1 f f - (-18 - 2 * 1.1172) * ∫ (x : Space), f x ^ 2
  have:∫x,V0 x*f x^2≤∫x,V1 x*f x^2:=integral_mono (by unfold V0;fun_prop) (by unfold V1;fun_prop) fun x=>mul_le_mul_of_nonneg_right (by simp [V0,V1,vv]) (sq_nonneg _)
  simp only [form₁_self wV t,form₁_self wV1 t] at k ⊢;/-> k : 0 ≤ ((∫ (x : Space), gradSq f x) / 2 + ∫ (x : Space), V0 x * f x ^ 2) - …  ⊢ 0 ≤ ((∫ (x : Space), gradSq f x) / 2 + ∫ (x : Space), V1 x * f x ^ 2) - … -/ linarith⟩
 have s:=sendorb 1 0 0 12 0 (by norm_num) (fun x=> -2/‖x-cB‖+vv x) (by fun_prop) (.inr ⟨rfl,rfl,rfl⟩)
 --> s : Sends Trial (form₁ fun x => -12 / ‖x - cA‖ + (-2 / ‖x - cB‖ + vv x)) (orb 1 0 0 12 0) fun x => (-2 / ‖x - cB‖ + vv x - 12 ^ 2 / 2) * orb 1 0 0 12 0 x
 have u2 (x):Real.exp (-24*‖x-cA‖)=orb 1 0 0 12 0 x^2:=by simp [orb,sq,←Real.exp_add];/-> ⊢ -(24 * ‖x - cA‖) = -(12 * ‖x - cA‖) + -(12 * ‖x - cA‖) -/ ring
 generalize orb 1 0 0 12 0=u at s u2
 --> u : Space → ℝ;  s : Sends Trial … u fun x => (-2 / ‖x - cB‖ + vv x - 12 ^ 2 / 2) * u x
 --> u2 : ∀ (x : Space), Real.exp (-24 * ‖x - cA‖) = u x ^ 2
 obtain ⟨g,hg⟩:∃g:Space→ℝ,g=fun x=>(-2/‖x-cB‖+vv x-8-43.7656)*u x:=⟨_,rfl⟩
 have t:=s.mem
 --> t : Trial u
 have m:MemLp g 2:=by rw [hg];/-> ⊢ MemLp (fun x => (-2 / ‖x - cB‖ + vv x - 8 - 43.7656) * u x) 2 volume -/ exact Decays₂.memLp (by fun_prop)
 have Q (f) (k:Trial f):form₁ V1 u f-(-18-2*1.1172)*∫x,u x*f x=∫x,g x*f x:=by
  rw [show form₁ V1 u f=_ from s.eq f k,←integral_const_mul,←integral_sub (by exact s.memLp.integrable_mul k.memLp (q:=2)) (by fun_prop),hg]
  --> ⊢ ∫ (a : Space), (-2 / ‖a - cB‖ + vv a - 12 ^ 2 / 2) * u a * f a - (-18 - 2 * 1.1172) * (u a * f a) = ∫ (x : Space), (fun x => (-2 / ‖x - cB‖ + vv x - 8 - 43.7656) * u x) x * f x
  congr 1;ext x;/-> x : Space  ⊢ (-2 / ‖x - cB‖ + vv x - 12 ^ 2 / 2) * u x * f x - (-18 - 2 * 1.1172) * (u x * f x) = … -/ ring
 have I:Integrable fun x=>g x*u x:=m.integrable_mul (q:=2) t.memLp
 have n:∫x,(g x^2+47.3327*(g x*u x))<0:=by
  obtain ⟨G,e,l⟩:=evJ 0 0 24 200000 (by norm_num) (by norm_num) le_rfl (by norm_num) fun x=>by unfold rho;/-> x : Space  ⊢ 0 ≤ (1 + 0 * ‖x - cA‖ + 0 * ‖x - cA‖ ^ 2) * Real.exp (-24 * ‖x - cA‖) -/ positivity
  --> G : Space → ℝ;  e : Evaluates Set.univ G (JJ 0 0 24 200000)
  --> l : ∀ (x : Space), rho 1 0 0 24 x / ‖x - cB‖ ^ 2 ≤ G x
  refine lt_of_le_of_lt (evle (g:=fun x=>4*(G x-rho 1 0 0 24 x/‖x-cB‖^2)+(43.7656+16*‖x-cA‖+2/‖x-cB‖)*(43.7656+16*‖x-cA‖+2/‖x-cB‖-47.3327)*u x^2) (evae (((e.const_mul 4).add (evE (2*(2*43.7656-47.3327)) 64 0 0 24 0 (by norm_num))).add (evE (43.7656*(43.7656-47.3327)) (16*(2*43.7656-47.3327)) 256 1 24 0 (by norm_num))) fun x _ _=>?_) (by exact m.integrable_sq.add (I.const_mul _)) fun x=>?_) h.2.1
  --> x : Space;  x✝¹ : 0 < ‖x - cA‖;  x✝ : 0 < ‖x - cB‖
  --> ⊢ 4 * G x + rho (2 * (2 * 43.7656 - 47.3327)) 64 0 24 x * (‖x - cB‖ ^ 0 * Real.exp (-0 * ‖x - cB‖) / ‖x - cB‖) + rho (43.7656 * (43.7656 - 47.3327)) (16 * (2 * 43.7656 - 47.3327)) 256 24 x * (‖x - cB‖ ^ 1 * Real.exp (-0 * ‖x - cB‖) / ‖x - cB‖) = 4 * (G x - rho 1 0 0 24 x / ‖x - cB‖ ^ 2) + (43.7656 + 16 * ‖x - cA‖ + 2 / ‖x - cB‖) * (43.7656 + 16 * ‖x - cA‖ + 2 / ‖x - cB‖ - 47.3327) * u x ^ 2
  · simp only [rho,u2,neg_zero,zero_mul,Real.exp_zero];field_simp;/-> ⊢ ‖x - cB‖ * (4 * G x * ‖x - cB‖ + (2 * (2 * 43.7656 - 47.3327) + 64 * ‖x - cA‖ + 0) * u x ^ 2 + u x ^ 2 * ‖x - cB‖ * (43.7656 * (43.7656 - 47.3327) + (2 * 43.7656 - 47.3327) * ‖x - cA‖ * 16 + ‖x - cA‖ ^ 2 * 256)) = 4 * (G x * ‖x - cB‖ ^ 2 - u x ^ 2 * (1 + 0 + 0)) + u x ^ 2 * (‖x - cB‖ * (43.7656 + ‖x - cA‖ * 16) + 2) * (‖x - cB‖ * (43.7656 + ‖x - cA‖ * 16) + 2 - 47.3327 * ‖x - cB‖) -/ ring
  --> x : Space
  --> ⊢ g x ^ 2 + 47.3327 * (g x * u x) ≤ 4 * (G x - rho 1 0 0 24 x / ‖x - cB‖ ^ 2) + (43.7656 + 16 * ‖x - cA‖ + 2 / ‖x - cB‖) * (43.7656 + 16 * ‖x - cA‖ + 2 / ‖x - cB‖ - 47.3327) * u x ^ 2
  · have a:0≤vv x-(8-16*‖x-cA‖):=sub_nonneg.2 (le_max_left _ _)
    have b:vv x≤8:=by simp [vv]
    have c:0≤2/‖x-cB‖:=by positivity
    have d:0≤2*43.7656+8-47.3327+16*‖x-cA‖+2*(2/‖x-cB‖)-vv x:=by linarith [norm_nonneg (x-cA)]
    rw [hg];/-> ⊢ (fun x => (-2 / ‖x - cB‖ + vv x - 8 - 43.7656) * u x) x ^ 2 + 47.3327 * ((fun x => (-2 / ‖x - cB‖ + vv x - 8 - 43.7656) * u x) x * u x) ≤ … -/ linear_combination 4*l x+mul_nonneg (mul_nonneg a d) (sq_nonneg (u x))
 rw [integral_add m.integrable_sq (I.const_mul _),integral_const_mul] at n
 --> n : (∫ (a : Space), g a ^ 2) + 47.3327 * ∫ (a : Space), g a * u a < 0
 have p:0≤∫x,g x^2:=by positivity
 have d:0< -∫x,g x*u x:=by linarith
 refine ⟨g,_,m,d,by linarith,fun f k=>?_⟩
 --> f : Space → ℝ;  k : Trial f
 --> ⊢ … ≤ form₁ V1 f f + (∫ (x : Space), g x * f x) ^ 2 / -∫ (x : Space), g x * u x
 have z:=((isL2Form_form₁ wV1).shift (-18-2*1.1172)).le_sq (by simpa only [FewBelow,sq] using few) t (by simp only [Q u t];linarith) k
 --> z : (form₁ V1 u u - (-18 - 2 * 1.1172) * ∫ (x : Space), u x * u x) * (form₁ V1 f f - (-18 - 2 * 1.1172) * ∫ (x : Space), f x * f x) ≤ (form₁ V1 u f - (-18 - 2 * 1.1172) * ∫ (x : Space), u x * f x) ^ 2
 simp only [Q u t,Q f k] at z
 --> z : (∫ (x : Space), g x * u x) * … ≤ (∫ (x : Space), g x * f x) ^ 2
 simp only [←sq] at z
 --> z : (∫ (x : Space), g x * u x) * (form₁ V1 f f - (-18 - 2 * 1.1172) * ∫ (x : Space), f x ^ 2) ≤ (∫ (x : Space), g x * f x) ^ 2
 rw [←sub_le_iff_le_add',le_div_iff₀ d];/-> ⊢ (((-18 - 2 * 1.1172) * ∫ (x : Space), f x ^ 2) - form₁ V1 f f) * -∫ (x : Space), g x * u x ≤ (∫ (x : Space), g x * f x) ^ 2 -/ linarith
-- Pauli needs a bounded orbital: replace g by a truncation-free near-minimiser argument.
theorem rank2 (h:Lo.Facts):∃(g:Space→ℝ) (w:ℝ),Rapid g∧0≤w∧w*(∫x,g x^2)≤47.3327+0.0002∧∀f,Test f→(-18-2*1.1172-0.0001)*∫x,f x^2≤form₁ V1 f f+w*(∫x,g x*f x)^2:=by
 obtain ⟨g,d,m,p,n,H⟩:=rank1 h
 --> g : Space → ℝ;  d : ℝ;  m : MemLp g 2 volume;  p : 0 < d;  n : ∫ (x : Space), g x ^ 2 ≤ 47.3327 * d
 --> H : ∀ (f : Space → ℝ), Trial f → (-18 - 2 * 1.1172) * ∫ (x : Space), f x ^ 2 ≤ form₁ V1 f f + (∫ (x : Space), g x * f x) ^ 2 / d
 obtain ⟨k,c,e,ct,mk⟩:=MemLp.exists_hasCompactSupport_integral_rpow_sub_le (μ:=volume) (p:=2) (f:=g) (by norm_num) (by simpa using m) (ε:=d/10^12) (by positivity)
 --> k : Space → ℝ;  c : HasCompactSupport k;  e : ∫ (x : Space), ‖g x - k x‖ ^ 2 ≤ d / 10 ^ 12
 --> ct : Continuous k;  mk : MemLp k (ENNReal.ofReal 2) volume
 have mk:MemLp k 2:=by simpa using mk
 simp only [Real.rpow_two,Real.norm_eq_abs,sq_abs] at e
 --> e : ∫ (x : Space), (g x - k x) ^ 2 ≤ d / 10 ^ 12
 have md:MemLp (fun x=>g x-k x) 2:=m.sub mk
 refine ⟨k,1.000001/d,⟨ct.measurable,fun n=>?_⟩,by positivity,?_,fun f t=>?_⟩
 --> n : ℕ  ⊢ ∃ C, ∀ (x : Space), (1 + ‖x‖) ^ n * |k x| ≤ C
 · obtain ⟨C,hC⟩:=(show Continuous fun x:Space=>(1+‖x‖)^n*|k x| by fun_prop).bddAbove_range_of_hasCompactSupport c.abs.mul_left
   --> C : ℝ;  hC : C ∈ upperBounds (Set.range fun x => (1 + ‖x‖) ^ n * |k x|)
   exact ⟨C,fun x=>hC ⟨x,rfl⟩⟩
 --> ⊢ 1.000001 / d * ∫ (x : Space), k x ^ 2 ≤ 47.3327 + 2e-4
 · have a:=m.integrable_sq.const_mul 1.000001;have b:=md.integrable_sq.const_mul 1000001
   --> a : Integrable (fun x => 1.000001 * g x ^ 2) volume
   --> b : Integrable (fun x => 1000001 * (g x - k x) ^ 2) volume
   have z:=integral_mono mk.integrable_sq (a.add b) fun x=>by dsimp;/-> x : Space  ⊢ k x ^ 2 ≤ 1.000001 * g x ^ 2 + 1000001 * (g x - k x) ^ 2 -/ nlinarith [sq_nonneg (g x+1000000*(g x-k x))]
   --> z : ∫ (x : Space), k x ^ 2 ≤ ∫ (x : Space), ((fun x => 1.000001 * g x ^ 2) + fun x => 1000001 * (g x - k x) ^ 2) x
   rw [integral_add' a b,integral_const_mul,integral_const_mul] at z
   --> z : ∫ (x : Space), k x ^ 2 ≤ 1.000001 * ∫ (a : Space), g a ^ 2 ∂volume + 1000001 * ∫ (a : Space), (g a - k a) ^ 2 ∂volume
   rw [div_mul_eq_mul_div,div_le_iff₀ p];/-> ⊢ 1.000001 * ∫ (x : Space), k x ^ 2 ≤ (47.3327 + 2e-4) * d -/ linarith
 --> f : Space → ℝ;  t : Test f  ⊢ … ≤ form₁ V1 f f + 1.000001 / d * (∫ (x : Space), k x * f x) ^ 2
 · have mf:MemLp f 2:=t.trial.memLp
   have z:=(cauchy_schwarz md mf).trans (mul_le_mul_of_nonneg_right e (by positivity))
   --> z : (∫ (x : Space), (g x - k x) * f x) ^ 2 ≤ d / 10 ^ 12 * ∫ (x : Space), f x ^ 2
   simp only [sub_mul] at z
   --> z : (∫ (x : Space), g x * f x - k x * f x) ^ 2 ≤ d / 10 ^ 12 * ∫ (x : Space), f x ^ 2
   rw [integral_sub (by exact m.integrable_mul mf) (by exact mk.integrable_mul mf)] at z
   --> z : ((∫ (a : Space), g a * f a) - ∫ (a : Space), k a * f a) ^ 2 ≤ d / 10 ^ 12 * ∫ (x : Space), f x ^ 2
   have y:=H f t.trial
   --> y : (-18 - 2 * 1.1172) * ∫ (x : Space), f x ^ 2 ≤ form₁ V1 f f + (∫ (x : Space), g x * f x) ^ 2 / d
   rw [div_mul_eq_mul_div]
   --> ⊢ … ≤ form₁ V1 f f + 1.000001 * (∫ (x : Space), k x * f x) ^ 2 / d
   rw [←sub_le_iff_le_add',le_div_iff₀ p] at y ⊢
   --> y : (((-18 - 2 * 1.1172) * ∫ (x : Space), f x ^ 2) - form₁ V1 f f) * d ≤ (∫ (x : Space), g x * f x) ^ 2
   --> ⊢ (((-18 - 2 * 1.1172 - 1e-4) * ∫ (x : Space), f x ^ 2) - form₁ V1 f f) * d ≤ …
   have:0≤d*∫x,f x^2:=by positivity
   linarith [sq_nonneg ((∫x,k x*f x)-1000000*((∫x,g x*f x)-∫x,k x*f x))]
theorem pairb {x y:Space} (h:x≠y) (t:ℝ):2*t-t^2*(‖x-cA‖+‖y-cA‖)≤1/‖x-y‖:=by
 have a:=norm_sub_le_norm_sub_add_norm_sub x cA y
 --> a : ‖x - y‖ ≤ ‖x - cA‖ + ‖cA - y‖
 rw [norm_sub_rev cA] at a
 --> a : ‖x - y‖ ≤ ‖x - cA‖ + ‖y - cA‖
 grw [←a];rw [le_div_iff₀ (by simpa [sub_eq_zero])];/-> ⊢ (2 * t - t ^ 2 * ‖x - y‖) * ‖x - y‖ ≤ 1 -/ nlinarith [sq_nonneg (1-t*‖x-y‖)]
set_option maxHeartbeats 2000000 in
theorem ptw (x:Config 4) (h:∀i j,i≠j→x i≠x j):∑i,V1 (x i)+136/13≤(molecule 4 2 nuclei).potential x:=by
 have n:nuclearRepulsion nuclei=240/13:=by
  change 12*2/‖cA-cB‖+0+(0+0)=_
  --> ⊢ 12 * 2 / ‖cA - cB‖ + 0 + (0 + 0) = 240 / 13
  rw [dAB];/-> ⊢ 12 * 2 / (2 * 0.65) + 0 + (0 + 0) = 240 / 13 -/ norm_num
 change _≤(∑i,((∑j∈Iio i,1/‖x i-x j‖)-(12/‖x i-cA‖+(2/‖x i-cB‖+0))))+nuclearRepulsion nuclei
 --> ⊢ ∑ i, V1 (x i) + 136 / 13 ≤ ∑ i, (∑ j < i, 1 / ‖x i - x j‖ - (12 / ‖x i - cA‖ + (2 / ‖x i - cB‖ + 0))) + nuclearRepulsion nuclei
 rw [n,Fin.sum_univ_four,Fin.sum_univ_four,show Iio (0:Fin 4)=∅ by decide,show Iio (1:Fin 4)={0} by decide,show Iio (2:Fin 4)={0,1} by decide,show Iio (3:Fin 4)={0,1,2} by decide]
 --> ⊢ V1 (x 0) + V1 (x 1) + V1 (x 2) + V1 (x 3) + 136 / 13 ≤ ∑ j ∈ ∅, 1 / ‖x 0 - x j‖ - (12 / ‖x 0 - cA‖ + (2 / ‖x 0 - cB‖ + 0)) + (∑ j ∈ {0}, 1 / ‖x 1 - x j‖ - (12 / ‖x 1 - cA‖ + (2 / ‖x 1 - cB‖ + 0))) + (∑ j ∈ {0, 1}, 1 / ‖x 2 - x j‖ - (12 / ‖x 2 - cA‖ + (2 / ‖x 2 - cB‖ + 0))) + (∑ j ∈ {0, 1, 2}, 1 / ‖x 3 - x j‖ - (12 / ‖x 3 - cA‖ + (2 / ‖x 3 - cB‖ + 0))) + 240 / 13
 simp (disch:=decide) only [sum_insert,sum_singleton,sum_empty,V1,vv,neg_div,max_def]
 have P (i j) (k:i≠j):=And.intro (And.intro (pairb (h i j k) 0) (pairb (h i j k) 4)) (And.intro (pairb (h i j k) 2.75) (pairb (h i j k) 2.2))
 --> P : ∀ (i j : Fin 4), i ≠ j → (2 * 0 - 0 ^ 2 * (‖x i - cA‖ + ‖x j - cA‖) ≤ 1 / ‖x i - x j‖ ∧ 2 * 4 - 4 ^ 2 * (‖x i - cA‖ + ‖x j - cA‖) ≤ 1 / ‖x i - x j‖) ∧ 2 * 2.75 - 2.75 ^ 2 * (‖x i - cA‖ + ‖x j - cA‖) ≤ 1 / ‖x i - x j‖ ∧ 2 * 2.2 - 2.2 ^ 2 * (‖x i - cA‖ + ‖x j - cA‖) ≤ 1 / ‖x i - x j‖
 --> ⊢ (long)
 obtain ⟨⟨_,_⟩,_,_⟩:=P 1 0 (by decide)
 --> left✝¹ : 2 * 0 - 0 ^ 2 * (‖x 1 - cA‖ + ‖x 0 - cA‖) ≤ 1 / ‖x 1 - x 0‖
 --> right✝¹ : 2 * 4 - 4 ^ 2 * (‖x 1 - cA‖ + ‖x 0 - cA‖) ≤ 1 / ‖x 1 - x 0‖
 --> left✝ : 2 * 2.75 - 2.75 ^ 2 * (‖x 1 - cA‖ + ‖x 0 - cA‖) ≤ 1 / ‖x 1 - x 0‖
 --> right✝ : 2 * 2.2 - 2.2 ^ 2 * (‖x 1 - cA‖ + ‖x 0 - cA‖) ≤ 1 / ‖x 1 - x 0‖  ⊢ (long)
 obtain ⟨⟨_,_⟩,_,_⟩:=P 2 0 (by decide)
 --> left✝¹ : 2 * 0 - 0 ^ 2 * (‖x 2 - cA‖ + ‖x 0 - cA‖) ≤ 1 / ‖x 2 - x 0‖
 --> right✝¹ : 2 * 4 - 4 ^ 2 * (‖x 2 - cA‖ + ‖x 0 - cA‖) ≤ 1 / ‖x 2 - x 0‖
 --> left✝ : 2 * 2.75 - 2.75 ^ 2 * (‖x 2 - cA‖ + ‖x 0 - cA‖) ≤ 1 / ‖x 2 - x 0‖
 --> right✝ : 2 * 2.2 - 2.2 ^ 2 * (‖x 2 - cA‖ + ‖x 0 - cA‖) ≤ 1 / ‖x 2 - x 0‖  ⊢ (long)
 obtain ⟨⟨_,_⟩,_,_⟩:=P 2 1 (by decide)
 --> left✝¹ : 2 * 0 - 0 ^ 2 * (‖x 2 - cA‖ + ‖x 1 - cA‖) ≤ 1 / ‖x 2 - x 1‖
 --> right✝¹ : 2 * 4 - 4 ^ 2 * (‖x 2 - cA‖ + ‖x 1 - cA‖) ≤ 1 / ‖x 2 - x 1‖
 --> left✝ : 2 * 2.75 - 2.75 ^ 2 * (‖x 2 - cA‖ + ‖x 1 - cA‖) ≤ 1 / ‖x 2 - x 1‖
 --> right✝ : 2 * 2.2 - 2.2 ^ 2 * (‖x 2 - cA‖ + ‖x 1 - cA‖) ≤ 1 / ‖x 2 - x 1‖  ⊢ (long)
 obtain ⟨⟨_,_⟩,_,_⟩:=P 3 0 (by decide)
 --> left✝¹ : 2 * 0 - 0 ^ 2 * (‖x 3 - cA‖ + ‖x 0 - cA‖) ≤ 1 / ‖x 3 - x 0‖
 --> right✝¹ : 2 * 4 - 4 ^ 2 * (‖x 3 - cA‖ + ‖x 0 - cA‖) ≤ 1 / ‖x 3 - x 0‖
 --> left✝ : 2 * 2.75 - 2.75 ^ 2 * (‖x 3 - cA‖ + ‖x 0 - cA‖) ≤ 1 / ‖x 3 - x 0‖
 --> right✝ : 2 * 2.2 - 2.2 ^ 2 * (‖x 3 - cA‖ + ‖x 0 - cA‖) ≤ 1 / ‖x 3 - x 0‖  ⊢ (long)
 obtain ⟨⟨_,_⟩,_,_⟩:=P 3 1 (by decide)
 --> left✝¹ : 2 * 0 - 0 ^ 2 * (‖x 3 - cA‖ + ‖x 1 - cA‖) ≤ 1 / ‖x 3 - x 1‖
 --> right✝¹ : 2 * 4 - 4 ^ 2 * (‖x 3 - cA‖ + ‖x 1 - cA‖) ≤ 1 / ‖x 3 - x 1‖
 --> left✝ : 2 * 2.75 - 2.75 ^ 2 * (‖x 3 - cA‖ + ‖x 1 - cA‖) ≤ 1 / ‖x 3 - x 1‖
 --> right✝ : 2 * 2.2 - 2.2 ^ 2 * (‖x 3 - cA‖ + ‖x 1 - cA‖) ≤ 1 / ‖x 3 - x 1‖  ⊢ (long)
 obtain ⟨⟨_,_⟩,_,_⟩:=P 3 2 (by decide)
 --> left✝¹ : 2 * 0 - 0 ^ 2 * (‖x 3 - cA‖ + ‖x 2 - cA‖) ≤ 1 / ‖x 3 - x 2‖
 --> right✝¹ : 2 * 4 - 4 ^ 2 * (‖x 3 - cA‖ + ‖x 2 - cA‖) ≤ 1 / ‖x 3 - x 2‖
 --> left✝ : 2 * 2.75 - 2.75 ^ 2 * (‖x 3 - cA‖ + ‖x 2 - cA‖) ≤ 1 / ‖x 3 - x 2‖
 --> right✝ : 2 * 2.2 - 2.2 ^ 2 * (‖x 3 - cA‖ + ‖x 2 - cA‖) ≤ 1 / ‖x 3 - x 2‖  ⊢ (long)
 have N (i):=norm_nonneg (x i-cA)
 --> N : ∀ (i : Fin 4), 0 ≤ ‖x i - cA‖  ⊢ (long)
 split_ifs <;> linarith [N 0,N 1,N 2,N 3]
theorem low (h:Lo.Facts):Claim (-165.1425):=by
 obtain ⟨g,w,r,p,n,H⟩:=rank2 h
 --> g : Space → ℝ;  w : ℝ;  r : Rapid g;  p : 0 ≤ w;  n : w * ∫ (x : Space), g x ^ 2 ≤ 47.3327 + 2e-4
 --> H : ∀ (f : Space → ℝ), Test f → (-18 - 2 * 1.1172 - 1e-4) * ∫ (x : Space), f x ^ 2 ≤ form₁ V1 f f + w * (∫ (x : Space), g x * f x) ^ 2
 have R:=regular_molecule 4 2 nuclei
 --> R : Regular (molecule 4 2 nuclei)
 refine R.le_groundEnergy_iff.2 fun f t P=>?_
 --> f : (Fin 4 → Space) → ℝ;  t : Test f;  P : (molecule 4 2 nuclei).Allowed f
 --> ⊢ -165.1425 * ∫ (x : Fin 4 → Space), f x ^ 2 ≤ (molecule 4 2 nuclei).energy f
 have F (s):=filling_squares (t:=range 1) (w:=fun _=>w) (f:=fun _=>g) (up:=2) (e:= -18-2*1.1172-0.0001) s (by norm_num) P t wV1 (fun _ _=>r) (fun _ _=>p) (by simpa only [sum_range_one] using H)
 --> F : ∀ (s : ℕ), (↑(spinCount 4 2 s) * (-18 - 2 * 1.1172 - 1e-4) - ∑ a ∈ range 1, w * ∫ (y : Space), g y ^ 2) * ∫ (x : Config 4), f x ^ 2 ≤ ∑ i with spin 2 i = s, ((∫ (x : Config 4), gradSqOf i f x) / 2 + ∫ (x : Config 4), V1 (x i) * f x ^ 2)
 have a:=add_spins (F 0) (F 1)
 --> a : ((↑(spinCount 4 2 0) * (-18 - 2 * 1.1172 - 1e-4) - ∑ a ∈ range 1, w * ∫ (y : Space), g y ^ 2) * ∫ (x : Config 4), f x ^ 2) + (↑(spinCount 4 2 1) * (-18 - 2 * 1.1172 - 1e-4) - ∑ a ∈ range 1, w * ∫ (y : Space), g y ^ 2) * ∫ (x : Config 4), f x ^ 2 ≤ ∑ i, ((∫ (x : Config 4), gradSqOf i f x) / 2 + ∫ (x : Config 4), V1 (x i) * f x ^ 2)
 have W:=R.weight
 --> W : Weight (molecule 4 2 nuclei).potential
 have I (i):Integrable fun x:Config 4=>V1 (x i)*f x^2:=by unfold V1 vv;/-> ⊢ Integrable (fun x => (-12 / ‖x i - cA‖ + (-2 / ‖x i - cB‖ + max (8 - 16 * ‖x i - cA‖) 0)) * f x ^ 2) volume -/ fun_prop
 have J:=integrable_finset_sum univ fun i _=>I i
 --> J : Integrable (fun a => ∑ i, V1 (a i) * f a ^ 2) volume
 have b:∫x,(∑i,V1 (x i)*f x^2+136/13*f x^2)≤∫x,(molecule 4 2 nuclei).potential x*f x^2:=by
  refine integral_mono_ae (J.add (by fun_prop)) (by fun_prop) ?_
  --> ⊢ (fun x => …) ≤ᵐ[volume] fun x => …
  filter_upwards [ae_distinct] with x k
  --> x : Fin 4 → Space;  k : ∀ (i j : Fin 4), i ≠ j → x i ≠ x j
  --> ⊢ ∑ i, V1 (x i) * f x ^ 2 + 136 / 13 * f x ^ 2 ≤ (molecule 4 2 nuclei).potential x * f x ^ 2
  rw [←sum_mul,←add_mul];/-> ⊢ (∑ i, V1 (x i) + 136 / 13) * f x ^ 2 ≤ (molecule 4 2 nuclei).potential x * f x ^ 2 -/ exact mul_le_mul_of_nonneg_right (ptw x k) (sq_nonneg _)
 rw [integral_add J (by fun_prop),integral_finsetSum _ fun i _=>I i,integral_const_mul] at b
 --> b : (∑ i, ∫ (a : Config 4), V1 (a i) * f a ^ 2) + 136 / 13 * ∫ (a : Config 4), f a ^ 2 ≤ …
 rw [energy_eq W t.trial]
 --> ⊢ … ≤ ∑ i, (∫ (x : Config 4), gradSqOf i f x) / (2 * (molecule 4 2 nuclei).mass i) + ∫ (x : Fin 4 → Space), (molecule 4 2 nuclei).potential x * f x ^ 2
 simp only [show ∀i,(molecule 4 2 nuclei).mass i=1 from fun _=>rfl,mul_one]
 --> ⊢ … ≤ ∑ x, (∫ (x_1 : Config 4), gradSqOf x f x_1) / 2 + …
 simp only [sum_range_one,sum_add_distrib,show spinCount 4 2 0=2 from rfl,show spinCount 4 2 1=2 from rfl,Nat.cast_ofNat] at a
 --> a : ((2 * (-18 - 2 * 1.1172 - 1e-4) - w * ∫ (y : Space), g y ^ 2) * ∫ (x : Config 4), f x ^ 2) + (2 * (-18 - 2 * 1.1172 - 1e-4) - w * ∫ (y : Space), g y ^ 2) * ∫ (x : Config 4), f x ^ 2 ≤ ∑ x, (∫ (x_1 : Config 4), gradSqOf x f x_1) / 2 + ∑ x, ∫ (x_1 : Config 4), V1 (x_1 x) * f x_1 ^ 2
 have z:0≤∫x,f x^2:=by positivity
 linarith [mul_le_mul_of_nonneg_right n z]
end

-- Module Main
def Main.Facts : Prop :=
  (∀ «p» : ℕ, «p» < (31 : ℕ) → ((0 : ℝ) < (Numerics.«ea» «p»))) ∧
  (∀ «i» : ℕ, «i» < (2 : ℕ) → ((0 : ℝ) < (Numerics.«WW» «i» «i»))) ∧
  (((((240 : ℝ) / (13 : ℝ)) + (∑ «p» ∈ Finset.range (31 : ℕ), (∑ «q» ∈ Finset.range (31 : ℕ), (((Numerics.«PP» «p» «q») + (Numerics.«PP» «p» «q»)) * (Numerics.«HH» «p» «q»))))) + ((∑ «p» ∈ Finset.range (31 : ℕ), (∑ «q» ∈ Finset.range (31 : ℕ), (∑ «r» ∈ Finset.range (31 : ℕ), (∑ «s» ∈ Finset.range (31 : ℕ), ((((((Numerics.«PP» «p» «q») + (Numerics.«PP» «p» «q»)) * ((Numerics.«PP» «r» «s») + (Numerics.«PP» «r» «s»))) - ((Numerics.«PP» «p» «s») * (Numerics.«PP» «q» «r»))) - ((Numerics.«PP» «p» «s») * (Numerics.«PP» «q» «r»))) * (Numerics.«GG» «p» «q» «r» «s»)))))) / (2 : ℝ))) < (-(149.88625 : ℝ))) ∧
  True
theorem Facts.Lo (h : _root_.Facts) : Lo.Facts :=
  ⟨h.1, h.2.1, trivial⟩
theorem Facts.Main (h : _root_.Facts) : Main.Facts :=
  ⟨h.2.2.1, h.2.2.2.1, h.2.2.2.2.1, trivial⟩
section
open QM Numerics Finset
noncomputable def bs (p:ℕ) := gto (ea p) (.toLp 2 fun k=>ce p k) (fun _=>0)
theorem upp (h:Main.Facts) : quantity < -149.88625 := by
 obtain ⟨ha,hw,he,-⟩:=h
 --> ha : ∀ p < 31, 0 < ea p;  hw : ∀ i < 2, 0 < WW i i
 --> he : 240 / 13 + ∑ p ∈ range 31, ∑ q ∈ range 31, (PP p q + PP p q) * HH p q + (∑ p ∈ range 31, ∑ q ∈ range 31, ∑ r ∈ range 31, ∑ s ∈ range 31, ((PP p q + PP p q) * (PP r s + PP r s) - PP p s * PP q r - PP p s * PP q r) * GG p q r s) / 2 < -149.88625
 have a (p) (h:p<31):0<ea p:=ha p (by simpa using h)
 have ab {p q} (h:p<31) (g:q<31):=add_pos (a p h) (a q g)
 --> ab : ∀ {p q : ℕ}, p < 31 → q < 31 → 0 < ea p + ea q
 have t (p) (h:p<31):Trial (bs p):=by have:=a p h; unfold bs; /-> this : 0 < ea p  ⊢ Trial (gto (ea p) (WithLp.toLp 2 fun k => ce p ↑k) fun x => 0) -/ fun_prop (disch:=assumption)
 have o:Orbitals 2 (combine 31 bs UU):=orbitals_of_gramSchmidt t SS cc WW
  (fun p h q g=>by unfold bs; rw [gto_overlap (ab h g),Fin.prod_univ_three];/-> p : ℕ;  h : p < 31;  q : ℕ;  g : q < 31  ⊢ qm_overlap (ea p) ((WithLp.toLp 2 fun k => ce p ↑k).ofLp 0) 0 (ea q) ((WithLp.toLp 2 fun k => ce q ↑k).ofLp 0) 0 * qm_overlap (ea p) ((WithLp.toLp 2 fun k => ce p ↑k).ofLp 1) 0 (ea q) ((WithLp.toLp 2 fun k => ce q ↑k).ofLp 1) 0 * qm_overlap (ea p) ((WithLp.toLp 2 fun k => ce p ↑k).ofLp 2) 0 (ea q) ((WithLp.toLp 2 fun k => ce q ↑k).ofLp 2) 0 = SS p q -/ rfl)
  (fun j h i g=>by have:i<2:=by omega
                   --> j : ℕ;  h : j < 2;  i : ℕ;  g : i ≤ j
                   --> ⊢ WW i j = ∑ p ∈ range 31, cc j p * ∑ q ∈ range 31, SS p q * cc i q - ∑ k ∈ range i, WW k j * WW k i / WW k k
                   interval_cases i <;> simp [WW,w0])
  (fun i p=>by rw [UU];try simp [Finset.sum_attach (range i) fun k=>WW k i/√(WW k k)*UU k p])
  (fun i h=>hw i (by simpa using h))
 obtain ⟨x,y,z⟩:=occupy_spec (N:=4) o o rfl
 --> x : Trial (occupy 4 2 (combine 31 bs UU) (combine 31 bs UU))
 --> y : Pauli 2 (occupy 4 2 (combine 31 bs UU) (combine 31 bs UU))
 --> z : ∫ (x : Config 4), occupy 4 2 (combine 31 bs UU) (combine 31 bs UU) x ^ 2 = 1
 refine (regular_molecule 4 2 nuclei).groundEnergy_lt ((smoothable_pauli 2).admits x y) ?_
 --> ⊢ (molecule 4 2 nuclei).energy (occupy 4 2 (combine 31 bs UU) (combine 31 bs UU)) < -149.88625 * ∫ (x : Config 4), occupy 4 2 (combine 31 bs UU) (combine 31 bs UU) x ^ 2
 rw [z,mul_one,←form_self,(elements_molecule 4 2 nuclei).density (P:=PP) (Q:=PP) t o o rfl (fun _ _=>rfl) (fun _ _=>rfl)]
 --> ⊢ nuclearRepulsion nuclei + ∑ p ∈ range 31, ∑ q ∈ range 31, (PP p q + PP p q) * form₁ (fun y => -(List.map (fun n => n.1 / ‖y - n.2‖) nuclei).sum) (bs p) (bs q) + (∑ p ∈ range 31, ∑ q ∈ range 31, ∑ r ∈ range 31, ∑ s ∈ range 31, ((PP p q + PP p q) * (PP r s + PP r s) - PP p s * PP q r - PP p s * PP q r) * ∫ (y : Space) (z : Space), (bs p * bs q) y * (bs r * bs s) z / ‖y - z‖) / 2 < -149.88625
 refine lt_of_eq_of_lt ?_ he
 --> ⊢ … = 240 / 13 + ∑ p ∈ range 31, ∑ q ∈ range 31, (PP p q + PP p q) * HH p q + (∑ p ∈ range 31, ∑ q ∈ range 31, ∑ r ∈ range 31, ∑ s ∈ range 31, ((PP p q + PP p q) * (PP r s + PP r s) - PP p s * PP q r - PP p s * PP q r) * GG p q r s) / 2
 refine congrArg₂ (·+·) (congrArg₂ (·+·) ?_ ?_) (congrArg (·/(2:ℝ)) ?_)
 --> ⊢ nuclearRepulsion nuclei = 240 / 13
 · change 12*2/‖cA-cB‖+0+(0+0)=_
   --> ⊢ 12 * 2 / ‖cA - cB‖ + 0 + (0 + 0) = 240 / 13
   rw [dAB];norm_num
 --> ⊢ ∑ p ∈ range 31, ∑ q ∈ range 31, (PP p q + PP p q) * form₁ (fun y => -(List.map (fun n => n.1 / ‖y - n.2‖) nuclei).sum) (bs p) (bs q) = ∑ p ∈ range 31, ∑ q ∈ range 31, (PP p q + PP p q) * HH p q
 · refine sum_congr rfl fun p h=>sum_congr rfl fun q g=>congrArg _ ?_
   --> p : ℕ;  h : p ∈ range 31;  q : ℕ;  g : q ∈ range 31
   --> ⊢ form₁ (fun y => -(List.map (fun n => n.1 / ‖y - n.2‖) nuclei).sum) (bs p) (bs q) = HH p q
   rw [mem_range] at h g
   --> h : p < 31;  g : q < 31
   have tp:=t p h;have tq:=t q g
   --> tp : Trial (bs p);  tq : Trial (bs q)
   have n (z:ℝ):∫ x:Space,1/‖x-!₂[0,0,z]‖*(bs p x*bs q x)=nu p q z:=by
    unfold bs;rw [gto_coulomb (ab h g)]
    --> ⊢ (2 * Real.pi / (ea p + ea q) * hermiteSum (ea p) (WithLp.toLp 2 fun k => ce p ↑k) (fun x => 0) (ea q) (WithLp.toLp 2 fun k => ce q ↑k) (fun x => 0) fun t => hermiteCoulomb 0 (ea p + ea q) t (productCentre (ea p) (WithLp.toLp 2 fun k => ce p ↑k) (ea q) (WithLp.toLp 2 fun k => ce q ↑k) - !₂[0, 0, z])) = nu p q z
    simp [hermiteSum,hermiteCoulomb_eq,productCentre,nu,hs,pr,pc]
   have e (x:Space) (w:ℝ): -(nuclei.map fun n=>n.1/‖x-n.2‖).sum*w= -12*(1/‖x-!₂[0,0,-0.186]‖*w)-2*(1/‖x-!₂[0,0,1.114]‖*w):=by simp [nuclei];/-> ⊢ (-(2 / ‖x - !₂[0, 0, 1.114]‖) + -(12 / ‖x - !₂[0, 0, -0.186]‖)) * w = -(12 * (‖x - !₂[0, 0, -0.186]‖⁻¹ * w)) - 2 * (‖x - !₂[0, 0, 1.114]‖⁻¹ * w) -/ ring
   rw [form₁_eq (by simp only [nuclei,List.map,List.sum_cons,List.sum_nil];fun_prop) tp tq]
   --> ⊢ ∑ k, (∫ (x : Space), pd (unit k) (bs p) x * pd (unit k) (bs q) x) / 2 + ∫ (x : Space), -(List.map (fun n => n.1 / ‖x - n.2‖) nuclei).sum * (bs p x * bs q x) = HH p q
   simp only [e]
   --> ⊢ … + ∫ (x : Space), -12 * (1 / ‖x - !₂[0, 0, -0.186]‖ * (bs p x * bs q x)) - 2 * (1 / ‖x - !₂[0, 0, 1.114]‖ * (bs p x * bs q x)) = HH p q
   rw [integral_sub (by fun_prop) (by fun_prop),integral_const_mul,integral_const_mul,n,n]
   --> ⊢ … + (-12 * nu p q (-0.186) - 2 * nu p q 1.114) = HH p q
   simp [bs,gto_slopes (ab h g),Fin.sum_univ_three,Fin.prod_univ_three,HH,sl,ov]
   ring
 --> ⊢ ∑ p ∈ range 31, … = ∑ p ∈ range 31, …
 · refine sum_congr rfl fun p h=>sum_congr rfl fun q g=>sum_congr rfl fun r i=>sum_congr rfl fun s j=>congrArg _ ?_
   --> p : ℕ;  h : p ∈ range 31;  q : ℕ;  g : q ∈ range 31;  r : ℕ;  i : r ∈ range 31;  s : ℕ
   --> j : s ∈ range 31
   --> ⊢ ∫ (y : Space) (z : Space), (bs p * bs q) y * (bs r * bs s) z / ‖y - z‖ = GG p q r s
   rw [mem_range] at h g i j
   --> h : p < 31;  g : q < 31;  i : r < 31;  j : s < 31
   simp only [Pi.mul_apply,bs]
   --> ⊢ ∫ (y : Space) (z : Space), gto (ea p) (WithLp.toLp 2 fun k => ce p ↑k) (fun x => 0) y * gto (ea q) (WithLp.toLp 2 fun k => ce q ↑k) (fun x => 0) y * (gto (ea r) (WithLp.toLp 2 fun k => ce r ↑k) (fun x => 0) z * gto (ea s) (WithLp.toLp 2 fun k => ce s ↑k) (fun x => 0) z) / ‖y - z‖ = GG p q r s
   rw [gto_repulsion (ab h g) (ab i j)]
   simp [hermiteSum,hermiteCoulomb_eq,productCentre,GG,hs,pr,pc]
theorem main : Facts → Claim (-165.1425) ∧ ¬Claim (-149.88625) :=
 fun h=>⟨low h.Lo,not_le.2 (upp h.Main)⟩
end
```
